# Energy of MgHe¹⁰⁺ with its nuclei 1.3 bohr apart: bounds proved in Lean

## Problem

I want rigorous lower and upper bounds on the ground-state energy of MgHe¹⁰⁺ with its nuclei 1.3 bohr apart, in hartree. It has 4 electrons, whose total spin is free. The Hamiltonian is the nonrelativistic Coulomb one, with fixed point nuclei, and the energy includes their repulsion. The Lean file below gives their positions in bohr.

## Result

The exact value is between -169.569 and -149.8773. The bounds differ by 12% of the size of the lower one.

## The claim in Lean 4

```lean
import Mathlib

open MeasureTheory

abbrev Space := EuclideanSpace ℝ (Fin 3)

/-- `N` quantum particles: their masses, their potential energy, and a condition on their wave function. -/
structure Particles (N : ℕ) where
  mass : Fin N → ℝ
  potential : (Fin N → Space) → ℝ
  Allowed : ((Fin N → Space) → ℝ) → Prop

def Particles.IsState {N : ℕ} (S : Particles N) (ψ : (Fin N → Space) → ℝ) : Prop :=
  ContDiff ℝ (⊤ : ℕ∞) ψ ∧ HasCompactSupport ψ ∧ S.Allowed ψ ∧ ∫ x, ψ x ^ 2 = 1

noncomputable def kinetic {N : ℕ} (mass : Fin N → ℝ) (ψ : (Fin N → Space) → ℝ)
    (x : Fin N → Space) : ℝ :=
  ∑ i, ∑ k, fderiv ℝ ψ x (Pi.single i (EuclideanSpace.single k 1)) ^ 2 / (2 * mass i)

noncomputable def Particles.energy {N : ℕ} (S : Particles N) (ψ : (Fin N → Space) → ℝ) : ℝ :=
  ∫ x, (kinetic S.mass ψ x + S.potential x * ψ x ^ 2)

noncomputable def Particles.groundEnergy {N : ℕ} (S : Particles N) : ℝ :=
  sInf (S.energy '' {ψ | S.IsState ψ})

/-- The Pauli principle for electrons, of which the first `up` have spin up and the rest spin down. -/
def Pauli {N : ℕ} (up : ℕ) (ψ : (Fin N → Space) → ℝ) : Prop :=
  ∀ i j : Fin N, i ≠ j → (i.val < up ↔ j.val < up) → ∀ x, ψ (x ∘ Equiv.swap i j) = -ψ x

/-- The Coulomb energy of electrons at `x`, among nuclei given as (charge, position). -/
noncomputable def coulomb {N : ℕ} (nuclei : List (ℝ × Space)) (x : Fin N → Space) : ℝ :=
  ∑ i, ((∑ j ∈ Finset.Iio i, 1 / ‖x i - x j‖) - (nuclei.map fun n => n.1 / ‖x i - n.2‖).sum)

/-- The Coulomb repulsion of the nuclei, with each pair counted once. -/
noncomputable def nuclearRepulsion : List (ℝ × Space) → ℝ
  | [] => 0
  | n :: rest => (rest.map fun m => n.1 * m.1 / ‖n.2 - m.2‖).sum + nuclearRepulsion rest

/-- `N` electrons, `up` of them with spin up, among fixed nuclei. -/
noncomputable def molecule (N up : ℕ) (nuclei : List (ℝ × Space)) : Particles N where
  mass _ := 1
  potential x := coulomb nuclei x + nuclearRepulsion nuclei
  Allowed := Pauli up

/-- The same particles, with a further condition on their wave function. -/
def Particles.restrict {N : ℕ} (S : Particles N) (P : ((Fin N → Space) → ℝ) → Prop) : Particles N :=
  { S with Allowed := fun ψ => S.Allowed ψ ∧ P ψ }

/-- The same particles, with `V` added to their potential energy. -/
def Particles.perturb {N : ℕ} (S : Particles N) (V : (Fin N → Space) → ℝ) : Particles N :=
  { S with potential := fun x => S.potential x + V x }

/-- The energy levels, by the min-max principle. They are counted from 0, with multiplicity. -/
noncomputable def Particles.level {N : ℕ} (S : Particles N) (k : ℕ) : ℝ :=
  sInf {E | ∃ ψ : Fin (k + 1) → (Fin N → Space) → ℝ, ∀ c : Fin (k + 1) → ℝ, ∑ a, c a ^ 2 = 1 →
    S.IsState (∑ a, c a • ψ a) ∧ S.energy (∑ a, c a • ψ a) ≤ E}

noncomputable def mean {N : ℕ} (f ψ : (Fin N → Space) → ℝ) : ℝ :=
  ∫ x, f x * ψ x ^ 2

/-- The value of `A` in the ground state, or its least value if there are several: the lower limit of
`A ψ` as the energy of `ψ` tends to the lowest. -/
noncomputable def Particles.groundValue {N : ℕ} (S : Particles N) (A : ((Fin N → Space) → ℝ) → ℝ) : ℝ :=
  sSup {a | ∃ ε > 0, ∀ ψ, S.IsState ψ → S.energy ψ ≤ S.groundEnergy + ε → a ≤ A ψ}

noncomputable def nuclei : List (ℝ × Space) :=
  [(12, !₂[0, 0, -0.186]), (2, !₂[0, 0, 1.114])]

noncomputable def quantity : ℝ :=
  (molecule 4 2 nuclei).groundEnergy

def Claim (bound : ℝ) : Prop :=
  bound ≤ quantity
```

## Numerical facts

These assertions were checked in ball arithmetic. The proof assumes them, as the proposition `Facts` about exact real numbers, with their definitions in the namespace `Numerics`. A body of `...` stands for an array in the certificate.

```python
# Left out here: 83 repetitive lines, which define qm_gauss_derivative, qm_gauss_coefficient, qm_boys_down, qm_hermite_coulomb, qm_expansion, qm_product, qm_overlap, qm_slopes, qm_triple, qm_avg_inv, qm_avg_inv_sq, qm_avg_sq_div and more.

def mom(k: Real, aa: Real, bb: Real, cc: Real, ab: Real, ac: Real, bc: Real, p: Real, q: Real, r: Real, s: Real, t: Real, u: Real) -> Real:
    return p*s+p*t*(bb+3/2*k)+q*s*(aa+3/2*k)+q*t*((aa+3/2*k)*(bb+3/2*k)+2*k*ab+3/2*k**2)+(p*u+r*s)*qm_avg_inv(k,cc)+q*u*qm_avg_sq_div(k,k,k,cc,ac,aa)+r*t*qm_avg_sq_div(k,k,k,cc,bc,bb)+r*u*qm_avg_inv_sq(k,cc)
def ex(i: Nat) -> Real:
    return exp(real(i//6)*0.5-0.5)
def ce(i: Nat, k: Nat) -> Real:
    return (0.00000000000001*(1 if i%2==0 else -1) if i%6//2==k else 0)-(0.186 if k==2 else 0)
def nu(i: Nat, k: Nat) -> Real:
    return (-0.186 if i==0 else 1.114) if k==2 else 0
def el(i: Nat, j: Nat, n: Nat, p: Real, q: Real, r: Real, s: Real, t: Real, u: Real) -> Real:
    @table(3)
    def P(k: Nat) -> Real:
        return (ex(i)*ce(i,k)+ex(j)*ce(j,k))/(ex(i)+ex(j))
    return exp(-(ex(i)*ex(j)/(ex(i)+ex(j)))*sum((ce(i,k)-ce(j,k))**2 for k in range(3)))*sqrt(pi*(1/(ex(i)+ex(j))))**3*mom(1/(ex(i)+ex(j)),sum((P(k)-ce(i,k))**2 for k in range(3)),sum((P(k)-ce(j,k))**2 for k in range(3)),sum((P(k)-nu(n,k))**2 for k in range(3)),sum((P(k)-ce(j,k))*(P(k)-ce(i,k)) for k in range(3)),sum((P(k)-nu(n,k))*(P(k)-ce(i,k)) for k in range(3)),sum((P(k)-nu(n,k))*(P(k)-ce(j,k)) for k in range(3)),p,q,r,s,t,u)

def lp(z: Real, i: Nat) -> Real:
    return z/4/sqrt(pi*ex(i))*exp(-z*z/4/ex(i))
@table(5,630)
def co(a: Nat, i: Nat) -> Real:
    s = sqrt(216/pi)*lp(6,i)*(2-18/ex(i))/6
    p = sqrt(7776/pi)*lp(6,i)/(4*ex(i))*100000000000000*(1 if i%2==0 else -1)
    return sqrt(1728/pi/55.4)*lp(12,i)/6 if a==4 else (p/sqrt(1.47) if i%6//2==a else 0) if a<2 else (s+(p if i%6//2==2 else 0)*(1 if a==2 else -1))/sqrt(2.47 if a==2 else 3.675)
def en(a: Nat) -> Real:
    return 72 if a==4 else 18
def c0(m: Nat, a: Nat, i: Nat) -> Real:
    return 3*ex(i)+en(a) if m==0 else 18-en(a) if m==1 else 1
def c1(m: Nat, i: Nat) -> Real:
    return -2*ex(i)**2 if m==0 else 0
def c2(m: Nat) -> Real:
    return -12 if m==0 else -2 if m==1 else 0
@table(2,3,2,2,630,630)
def tb(m: Nat, n: Nat, a: Nat, b: Nat, i: Nat, j: Nat) -> Real:
    return 0 if m+n==1 else el(i,j,m,c0(m,4*a,i),c1(m,i),c2(m),c0(n,4*b,j),c1(n,j),c2(n))
def mat(m: Nat, n: Nat, a: Nat, b: Nat) -> Real:
    return sum(co(a,i)*tb(m,n,1 if a==4 else 0,1 if b==4 else 0,i,j)*co(b,j) for i in range(630) for j in range(630))
@table(5,5)
def QQ(a: Nat, b: Nat) -> Real:
    return mat(0,2,a,b)+mat(1,2,a,b)
@table(5,5)
def GG(a: Nat, b: Nat) -> Real:
    return 1001*mat(0,0,a,b)+1.001*mat(1,1,a,b)
assert psd(5,lambda a,b: -show(QQ(a,b))-(1 if a==b else 0))
assert show(GG(4,4))<=55.734
assert psd(5,lambda a,b: (2.055*(30 if a==4 else 1) if a==b else 0)-show(GG(a,b)))

def ua(i: Nat) -> Real: ...
def uz(i: Nat, k: Nat) -> Real: ...
def uc(i: Nat, k: Nat) -> Real: ...
@table(26,26)
def uS(i: Nat, j: Nat) -> Real:
    return prod(qm_overlap(ua(i),uz(i,k),0,ua(j),uz(j,k),0) for k in range(3))
def uP(i: Nat, j: Nat, k: Nat) -> Real:
    return (ua(i)*uz(i,k)+ua(j)*uz(j,k))/(ua(i)+ua(j))
def uK(i: Nat, j: Nat, x: Real) -> Real:
    def f(k: Nat) -> Real:
        return qm_product(ua(i),uz(i,k),0,ua(j),uz(j,k),0,0)
    return f(0)*(f(1)*(f(2)*x))
def uV(i: Nat, j: Nat, n: Nat) -> Real:
    return 2*pi/(ua(i)+ua(j))*uK(i,j,boys(0,(ua(i)+ua(j))*sum((uP(i,j,k)-nu(n,k))**2 for k in range(3))))
def uH(i: Nat, j: Nat) -> Real:
    return sum(prod(qm_slopes(ua(i),uz(i,k),0,ua(j),uz(j,k),0) if k==l else qm_overlap(ua(i),uz(i,k),0,ua(j),uz(j,k),0) for k in range(3)) for l in range(3))/2-12*uV(i,j,0)-2*uV(i,j,1)
def uG(i: Nat, j: Nat, r: Nat, s: Nat) -> Real:
    p = ua(i)+ua(j)
    q = ua(r)+ua(s)
    return 2*pi**2*sqrt(pi/(p+q))/(p*q)*uK(i,j,uK(r,s,boys(0,p*q/(p+q)*sum((uP(i,j,k)-uP(r,s,k))**2 for k in range(3)))))
@table(2,2)
def uW(i: Nat, j: Nat) -> Real:
    return sum(uc(j,p)*sum(uS(p,q)*uc(i,q) for q in range(26)) for p in range(26))-sum(uW(k,j)*uW(k,i)/uW(k,k) for k in range(i))
@table(2,26)
def uU(i: Nat, p: Nat) -> Real:
    return (uc(i,p)-sum(uW(k,i)/sqrt(uW(k,k))*uU(k,p) for k in range(i)))/sqrt(uW(i,i))
def uD(p: Nat, q: Nat) -> Real:
    return sum(uU(i,p)*uU(i,q) for i in range(2))
assert all(0<ua(i) for i in range(26))
assert all(0<uW(i,i) for i in range(2))
assert 240/13+sum((uD(p,q)+uD(p,q))*uH(p,q) for p in range(26) for q in range(26))+sum(((uD(p,q)+uD(p,q))*(uD(r,s)+uD(r,s))-uD(p,s)*uD(q,r)-uD(p,s)*uD(q,r))*uG(p,q,r,s) for p in range(26) for q in range(26) for r in range(26) for s in range(26))/2 < -149.8773
```

The certificate's arrays, by value or by size: ua: 26; uz: 26 × 3; uc: 2 × 26.

The calls to `show` printed:

```text
[-1.020770518668242196171736 +/- 4.40e-25]
[+/- 7.38e-47]
[+/- 7.38e-47]
[-1.020770518668242196171736 +/- 4.40e-25]
[+/- 5.77e-47]
[1.25657137765e-65 +/- 5.75e-47]
[+/- 5.77e-47]
[1.25657137765e-65 +/- 5.75e-47]
[-1.036871156612355055753706 +/- 3.52e-25]
[+/- 4.72e-47]
[-1.02898491108e-65 +/- 4.70e-47]
[+/- 4.72e-47]
[-1.02898491108e-65 +/- 4.70e-47]
[0.02516274249502299779087832 +/- 4.60e-27]
[0.02516274249502299779087832 +/- 4.60e-27]
[-1.018738629732870491244894 +/- 4.43e-25]
[3.038493273966207321955217e-64 +/- 1.68e-60]
[3.823863464918683896883433e-65 +/- 5.80e-61]
[5.997042963672638003172367e-64 +/- 1.68e-60]
[3.823863464918683896883433e-65 +/- 5.80e-61]
…
[-6.1182845193e-61 +/- 5.05e-42]
[2.930079e-65 +/- 5.06e-42]
[-6.1182845193e-61 +/- 5.05e-42]
[1.360120708126646258665134 +/- 1.98e-25]
[9.27286e-66 +/- 4.14e-42]
[-8.0795829740e-61 +/- 4.13e-42]
[-3.48092e-66 +/- 4.14e-42]
[-8.0795829740e-61 +/- 4.13e-42]
[-0.09976554035487802986315493 +/- 3.49e-28]
[-0.09976554035487802986315493 +/- 3.49e-28]
[2.015598147484983578608434 +/- 1.09e-25]
[2.1287774698570194052452e-62 +/- 9.73e-56]
[-6.1163960294782418673252e-62 +/- 9.32e-56]
[8.44249039308224902118504e-61 +/- 9.73e-56]
[-6.1163960294782418673252e-62 +/- 9.32e-56]
[0.3584171950452118412815197 +/- 1.68e-26]
[0.3584171950452118412815197 +/- 1.68e-26]
[-0.2952407976099618955857531 +/- 3.83e-26]
[-0.2952407976099618955857531 +/- 3.83e-26]
[55.73315404939803549670295 +/- 3.92e-24]
```

## Proof

Comments that start with `-->` or `/->` are Lean's own output: what is new in the first goal and its hypotheses before the next tactic, apart from very long entries. In them, … is a subterm that hasn't changed since that goal or hypothesis was last shown.

```lean
-- Left out here: 1488 repetitive declarations (Config, unit, unitOf, …, lapOf_of_distances).
section
open QM QM.ECG Numerics Finset MeasureTheory
noncomputable def pt (f:ℕ→ℝ):Space := .toLp 2 fun k=>f k
noncomputable def pol (A C:Space)(p q r:ℝ)(x:Space):ℝ := p+q*‖x-A‖^2+r*(1/‖x-C‖)
lemma mom_eq (k:ℝ)(hk:0<k)(P A B C:Space)(p q r s t u:ℝ):
 ∫ x,(pol A C p q r x*pol B C s t u x)*Real.exp (-k⁻¹*‖x-P‖^2) = √(Real.pi*k)^3*mom k (‖P-A‖^2) (‖P-B‖^2) (‖P-C‖^2) (inner ℝ (P-A) (P-B)) (inner ℝ (P-A) (P-C)) (inner ℝ (P-B) (P-C)) p q r s t u := by
 let K:Matrix (Fin 1) (Fin 1) ℝ := .diagonal fun _=>k
 have hK:K.PosDef := Matrix.PosDef.diagonal fun _=>hk
 let v:Fin 1→ℝ := 1
 have hv:v≠0 := one_ne_zero
 have c:cov K v v=k := by simp [cov,K,v]
 have d:combo v (fun _=>P)=P := by simp [combo,v]
 --> d : (combo v fun x => P) = P
 have h:=avg_comp_combo hK hv (fun _=>P) fun x=>pol A C p q r x*pol B C s t u x
 --> h : (avg K (fun x => P) fun x => pol A C p q r (combo v x) * pol B C s t u (combo v x)) = (∫ (y : Space), pol A C p q r y * pol B C s t u y * Real.exp (-(cov K v v)⁻¹ * ‖y - combo v fun x => P‖ ^ 2)) / √(Real.pi * cov K v v) ^ 3
 rw [c,d,eq_div_iff (by positivity)] at h
 --> h : … * √(Real.pi * k) ^ 3 = ∫ (y : Space), pol A C p q r y * pol B C s t u y * Real.exp (-k⁻¹ * ‖y - P‖ ^ 2)
 rw [←h,mul_comm]
 --> ⊢ (√(Real.pi * k) ^ 3 * avg K (fun x => P) fun x => pol A C p q r (combo v x) * pol B C s t u (combo v x)) = …
 congr 1
 --> ⊢ (avg K (fun x => P) …) = …
 have e (x):pol A C p q r x*pol B C s t u x=p*s+p*t*‖x-B‖^2+q*s*‖x-A‖^2+q*t*(‖x-A‖^2*‖x-B‖^2)+(p*u+r*s)*(1/‖x-C‖)+q*u*(‖x-A‖^2/‖x-C‖)+r*t*(‖x-B‖^2/‖x-C‖)+r*u*(1/‖x-C‖^2) := by unfold pol;/-> ⊢ (p + q * ‖x - A‖ ^ 2 + r * (1 / ‖x - C‖)) * (s + t * ‖x - B‖ ^ 2 + u * (1 / ‖x - C‖)) = … -/ ring
 have n (A):=avg_inner hK (fun _=>P) v v A A
 --> n : ∀ (A : Space), (avg K (fun x => P) fun x => inner ℝ (combo v x - A) (combo v x - A)) = inner ℝ ((combo v fun x => P) - A) ((combo v fun x => P) - A) + 3 / 2 * cov K v v
 simp only [real_inner_self_eq_norm_sq] at n
 --> n : ∀ (A : Space), (avg K (fun x => P) fun x => ‖combo v x - A‖ ^ 2) = ‖(combo v fun x => P) - A‖ ^ 2 + 3 / 2 * cov K v v
 have w (x):combo v x=x 0 := by simp [combo,v]
 simp only [e]
 --> ⊢ (avg K (fun x => P) fun x => p * s + p * t * ‖combo v x - B‖ ^ 2 + q * s * ‖combo v x - A‖ ^ 2 + q * t * (‖combo v x - A‖ ^ 2 * ‖combo v x - B‖ ^ 2) + (p * u + r * s) * (1 / ‖combo v x - C‖) + q * u * (‖combo v x - A‖ ^ 2 / ‖combo v x - C‖) + r * t * (‖combo v x - B‖ ^ 2 / ‖combo v x - C‖) + r * u * (1 / ‖combo v x - C‖ ^ 2)) = …
 repeat rw [avg_add hK]
 --> ⊢ ((((((((avg K (fun x => P) fun x => p * s) + avg K (fun x => P) fun x => p * t * ‖combo v x - B‖ ^ 2) + avg K (fun x => P) fun x => q * s * ‖combo v x - A‖ ^ 2) + avg K (fun x => P) fun x => …) + avg K (fun x => P) fun x => …) + avg K (fun x => P) fun x => …) + avg K (fun x => P) fun x => …) + avg K (fun x => P) fun x => r * u * (1 / ‖combo v x - C‖ ^ 2)) = …
 · simp only [avg_const_mul,avg_const hK,n,avg_sq_mul_sq hK,avg_inv hK hv,avg_inv_sq hK hv,avg_sq_div_norm hK hv,c,d,mom]
 --> ⊢ Weight fun x => p * s
 all_goals ((try simp only [w]);fun_prop)
lemma exp0 (i):0<ex i := Real.exp_pos _
noncomputable def gg (i:ℕ) := gto (ex i) (pt (ce i)) 0
@[fun_prop] lemma ggt (i):Trial (gg i) := by
 have:=exp0 i
 --> this : 0 < ex i
 unfold gg;/-> ⊢ Trial (gto (ex i) (pt (ce i)) 0) -/ fun_prop (disch:=assumption)
lemma el_eq (i j n p q r s t u):∫ x,(pol (pt (ce i)) (pt (nu n)) p q r x*gg i x)*(pol (pt (ce j)) (pt (nu n)) s t u x*gg j x)=el i j n p q r s t u := by
 have a:=exp0 i
 --> a : 0 < ex i
 have b:=exp0 j
 --> b : 0 < ex j
 have e (x):gg i x*gg j x=Real.exp (-(ex i*ex j/(ex i+ex j))*‖pt (ce i)-pt (ce j)‖^2)*Real.exp (-(1/(ex i+ex j))⁻¹*‖x-pt (fun k=>(ex i*ce i k+ex j*ce j k)/(ex i+ex j))‖^2) := by
  simp [gg,gto,←Real.exp_add,EuclideanSpace.real_norm_sq_eq,pt,Fin.sum_univ_three]
  field_simp;ring
 conv_lhs => enter [2,x];rw [mul_mul_mul_comm,e,mul_left_comm]
 --> ⊢ ∫ (x : Space), Real.exp (-(ex i * ex j / (ex i + ex j)) * ‖pt (ce i) - pt (ce j)‖ ^ 2) * (pol (pt (ce i)) (pt (nu n)) p q r x * pol (pt (ce j)) (pt (nu n)) s t u x * Real.exp (-(1 / (ex i + ex j))⁻¹ * ‖x - pt fun k => (ex i * ce i k + ex j * ce j k) / (ex i + ex j)‖ ^ 2)) = el i j n p q r s t u
 rw [integral_const_mul,mom_eq _ (by positivity),←mul_assoc]
 simp only [el,EuclideanSpace.real_norm_sq_eq,PiLp.inner_apply,sum_range]
 rfl
noncomputable def vv (x:Space):ℝ := -12*(1/‖x-pt (nu 0)‖)-2*(1/‖x-pt (nu 1)‖)
@[fun_prop] lemma vw:Weight vv := by unfold vv;fun_prop
lemma vveq (x):-(nuclei.map fun n=>n.1/‖x-n.2‖).sum=vv x := by
 have:nuclei=[(12,pt (nu 0)),(2,pt (nu 1))] := by
  simp [nuclei,pt,nu,funext_iff,Fin.forall_fin_succ]
 simp [this,vv];/-> ⊢ -(2 / ‖x - pt (nu 1)‖) + -(12 / ‖x - pt (nu 0)‖) = -(12 * ‖x - pt (nu 0)‖⁻¹) - 2 * ‖x - pt (nu 1)‖⁻¹ -/ ring
lemma nr:nuclearRepulsion nuclei=240/13 := by
 simp [nuclearRepulsion,nuclei,EuclideanSpace.norm_eq,Fin.sum_univ_three,Real.sqrt_sq_eq_abs]
 norm_num
end

-- Module B
def B.Facts : Prop :=
  (Numerics.psd (5 : ℕ) fun «a» «b» : ℕ => ((-((Numerics.«QQ» «a» «b»))) - (Nat.cast (if («a» = «b») then (1 : ℕ) else (0 : ℕ)) : ℝ))) ∧
  (((Numerics.«GG» (4 : ℕ) (4 : ℕ))) ≤ (55.734 : ℝ)) ∧
  (Numerics.psd (5 : ℕ) fun «a» «b» : ℕ => ((if («a» = «b») then ((2.055 : ℝ) * (Nat.cast (if («a» = (4 : ℕ)) then (30 : ℕ) else (1 : ℕ)) : ℝ)) else (0 : ℝ)) - ((Numerics.«GG» «a» «b»)))) ∧
  True
section
open QM QM.ECG Numerics Finset MeasureTheory
noncomputable def ff (m n a:ℕ)(x:Space):ℝ := ∑ i∈range 630,co a i*(pol (pt (ce i)) (pt (nu n)) (c0 m a i) (c1 m i) (c2 m) x*gg i x)
noncomputable def orb (a:ℕ)(x:Space):ℝ := ∑ i∈range 630,co a i*gg i x
@[fun_prop] lemma orbt (a):Trial (orb a) := by unfold orb;/-> ⊢ Trial fun x => ∑ i ∈ range 630, co a i * gg i x -/ fun_prop
@[fun_prop] lemma ffd (m n a):Decays₂ (ff m n a) := by unfold ff pol;/-> ⊢ Decays₂ fun x => ∑ i ∈ range 630, co a i * ((c0 m a i + c1 m i * ‖x - pt (ce i)‖ ^ 2 + c2 m * (1 / ‖x - pt (nu n)‖)) * gg i x) -/ fun_prop
lemma ff2 (n a):ff 2 n a=orb a := by ext x;/-> x : Space  ⊢ ff 2 n a x = orb a x -/ simp [ff,orb,pol,c0,c1,c2]
lemma mate (m n a b)(h:m+n≠1):mat m n a b=∫ x,ff m m a x*ff n m b x := by
 unfold ff
 --> ⊢ mat m n a b = ∫ (x : Space), (∑ i ∈ range 630, co a i * (pol (pt (ce i)) (pt (nu m)) (c0 m a i) (c1 m i) (c2 m) x * gg i x)) * ∑ i ∈ range 630, co b i * (pol (pt (ce i)) (pt (nu m)) (c0 n b i) (c1 n i) (c2 n) x * gg i x)
 rw [integral_sum_mul_sum _ _ _ _ (by intros;unfold pol;/-> a✝¹ : i✝ ∈ range 630;  a✝ : j✝ ∈ range 630  ⊢ Integrable (fun x => (c0 m a i✝ + c1 m i✝ * ‖x - pt (ce i✝)‖ ^ 2 + c2 m * (1 / ‖x - pt (nu m)‖)) * gg i✝ x * ((c0 n b j✝ + c1 n j✝ * ‖x - pt (ce j✝)‖ ^ 2 + c2 n * (1 / ‖x - pt (nu m)‖)) * gg j✝ x)) volume -/ exact MemLp.integrable_mul (p:=2) (q:=2) (Decays₂.memLp (by fun_prop)) (Decays₂.memLp (by fun_prop)))]
 --> ⊢ mat m n a b = ∑ i ∈ range 630, ∑ j ∈ range 630, (co a i * ∫ (x : Space), … * gg i x * (pol (pt (ce j)) (pt (nu m)) (c0 n b j) (c1 n j) (c2 n) x * gg j x)) * co b j
 have e (m a i):c0 m (4*if a=4 then 1 else 0) i=c0 m a i := by by_cases h:a=4 <;> simp [c0,en,h]
 simp only [el_eq,mat,tb,if_neg h,e]
noncomputable def rr (a:ℕ)(x:Space):ℝ := ff 0 0 a x+ff 1 1 a x
@[fun_prop] lemma rrd (a):Decays₂ (rr a) := by unfold rr;/-> ⊢ Decays₂ fun x => ff 0 0 a x + ff 1 1 a x -/ fun_prop
lemma snd' (a):Sends Trial (form₁ vv) (orb a) (fun x=>rr a x-18*orb a x) := by
 refine ⟨orbt a,Decays₂.memLp (by fun_prop),fun f hf=>?_⟩
 --> f : Space → ℝ;  hf : Trial f  ⊢ form₁ vv (orb a) f = ∫ (x : Space), (rr a x - 18 * orb a x) * f x
 have g (i):form₁ vv (gg i) f=∫ x,((3*ex i-2*ex i^2*‖x-pt (ce i)‖^2+vv x)*gg i x)*f x := by
  refine green₁ [] vw (ggt i) hf (by fun_prop) (by intros;unfold gg;apply ContDiff.contDiffAt;fun_prop) fun x _=>?_
  --> x : Space;  x✝ : x ∉ []
  --> ⊢ -lap (gg i) x / 2 + vv x * gg i x = (3 * ex i - 2 * ex i ^ 2 * ‖x - pt (ce i)‖ ^ 2 + vv x) * gg i x
  simp [gg,lap_gto,gto,Fin.sum_univ_three,Fin.prod_univ_three,EuclideanSpace.real_norm_sq_eq]
  ring
 have e:=form₁_sum_sum (u:=gg) (w:=fun _:ℕ=>f) vw (range 630) {0} (co a) (fun _=>1) (fun i _=>ggt i) (fun _ _=>hf)
 --> e : (form₁ vv (fun x => ∑ i ∈ range 630, co a i * gg i x) fun x => ∑ j ∈ {0}, 1 * f x) = ∑ i ∈ range 630, ∑ j ∈ {0}, co a i * form₁ vv (gg i) f * 1
 simp only [sum_singleton,one_mul,mul_one,g,←integral_const_mul] at e
 --> e : (form₁ vv … fun x => f x) = ∑ x ∈ range 630, ∫ (a_1 : Space), co a x * ((3 * ex x - 2 * ex x ^ 2 * ‖a_1 - pt (ce x)‖ ^ 2 + vv a_1) * gg x a_1 * f a_1)
 refine e.trans ?_
 --> ⊢ ∑ x ∈ range 630, ∫ (a_1 : Space), co a x * ((3 * ex x - 2 * ex x ^ 2 * ‖a_1 - pt (ce x)‖ ^ 2 + vv a_1) * gg x a_1 * f a_1) = …
 rw [←integral_finsetSum _ (by intros;/-> a✝ : i✝ ∈ range 630  ⊢ Integrable (fun a_1 => co a i✝ * ((3 * ex i✝ - 2 * ex i✝ ^ 2 * ‖a_1 - pt (ce i✝)‖ ^ 2 + vv a_1) * gg i✝ a_1 * f a_1)) volume -/ fun_prop)]
 --> ⊢ ∫ (a_1 : Space), ∑ i ∈ range 630, co a i * ((3 * ex i - 2 * ex i ^ 2 * ‖a_1 - pt (ce i)‖ ^ 2 + vv a_1) * gg i a_1 * f a_1) = …
 congr 1;ext x
 --> x : Space
 --> ⊢ ∑ i ∈ range 630, co a i * ((3 * ex i - 2 * ex i ^ 2 * ‖x - pt (ce i)‖ ^ 2 + vv x) * gg i x * f x) = (rr a x - 18 * orb a x) * f x
 simp only [rr,ff,orb,mul_sum,←sum_add_distrib,←sum_sub_distrib,sum_mul]
 --> ⊢ … = ∑ i ∈ range 630, (co a i * (pol (pt (ce i)) (pt (nu 0)) (c0 0 a i) (c1 0 i) (c2 0) x * gg i x) + co a i * (pol (pt (ce i)) (pt (nu 1)) (c0 1 a i) (c1 1 i) (c2 1) x * gg i x) - 18 * (co a i * gg i x)) * f x
 refine sum_congr rfl fun i _=>?_
 --> i : ℕ;  x✝ : i ∈ range 630
 --> ⊢ co a i * ((3 * ex i - 2 * ex i ^ 2 * ‖x - pt (ce i)‖ ^ 2 + vv x) * gg i x * f x) = (co a i * (pol (pt (ce i)) (pt (nu 0)) (c0 0 a i) (c1 0 i) (c2 0) x * gg i x) + co a i * (pol (pt (ce i)) (pt (nu 1)) (c0 1 a i) (c1 1 i) (c2 1) x * gg i x) - 18 * (co a i * gg i x)) * f x
 norm_num [pol,c0,c1,c2,vv,-mul_eq_mul_left_iff];/-> ⊢ co a i * ((… + (-(12 * ‖x - pt (nu 0)‖⁻¹) - 2 * ‖x - pt (nu 1)‖⁻¹)) * gg i x * f x) = (co a i * ((3 * ex i + en a + -(2 * ex i ^ 2 * ‖x - pt (ce i)‖ ^ 2) + -(12 * ‖x - pt (nu 0)‖⁻¹)) * gg i x) + co a i * ((18 - en a + -(2 * ‖x - pt (nu 1)‖⁻¹)) * gg i x) - 18 * (co a i * gg i x)) * f x -/ ring
lemma few5:FewBelow Test (form₁ vv) (-18) 5 := by
 refine (isL2Form_form₁ vw).test.fewBelow (hydrogenShells 2) (fun q x=>hydrogenState 18 q (x-pt (nu 0))) (fun q hq=>?_) (by decide) fun f hf h=>?_
 --> q : ℕ × ℤ × ℕ;  hq : q ∈ hydrogenShells 2
 --> ⊢ MemLp (fun x => hydrogenState 18 q (x - pt (nu 0))) 2 volume
 · have t:=trial_hydrogenState (Z:=18) (by norm_num) hq
   --> t : Trial (hydrogenState 18 q)
   have m:MemLp (hydrogenState 18 q) 2 := Decays₂.memLp (by fun_prop)
   exact m.comp_measurePreserving (measurePreserving_sub_right volume _)
 --> f : Space → ℝ;  hf : Test f
 --> h : ∀ a ∈ hydrogenShells 2, ∫ (x : Space), hydrogenState 18 a (x - pt (nu 0)) * f x = 0
 --> ⊢ -18 * ∫ (x : Space), f x ^ 2 ≤ form₁ vv f f
 have a:=hydrogen_shells (Z:=18) (by norm_num) (pt (nu 0)) 2 hf
 --> a : (bohrLevel 18 2 * ∫ (x : Space), f x ^ 2) - ∑ q ∈ hydrogenShells 2, (bohrLevel 18 2 - bohrLevel 18 (q.2.2 + q.1)) * (∫ (x : Space), hydrogenState 18 q (x - pt (nu 0)) * f x) ^ 2 ≤ form₁ (fun x => -18 / ‖x - pt (nu 0)‖) f f
 have b:=hydrogen_shells (Z:=6) (by norm_num) (pt (nu 1)) 0 hf
 --> b : (bohrLevel 6 0 * ∫ (x : Space), f x ^ 2) - ∑ q ∈ hydrogenShells 0, (bohrLevel 6 0 - bohrLevel 6 (q.2.2 + q.1)) * (∫ (x : Space), hydrogenState 6 q (x - pt (nu 1)) * f x) ^ 2 ≤ form₁ (fun x => -6 / ‖x - pt (nu 1)‖) f f
 rw [sum_eq_zero (fun q hq=>by rw [h q hq];simp)] at a
 --> a : (bohrLevel 18 2 * ∫ (x : Space), f x ^ 2) - 0 ≤ form₁ (fun x => -18 / ‖x - pt (nu 0)‖) f f
 rw [show hydrogenShells 0=∅ by decide,sum_empty] at b
 --> b : (bohrLevel 6 0 * ∫ (x : Space), f x ^ 2) - 0 ≤ form₁ (fun x => -6 / ‖x - pt (nu 1)‖) f f
 rw [form₁_self (by fun_prop) hf.trial] at a b ⊢
 --> a : … ≤ (∫ (x : Space), gradSq f x) / 2 + ∫ (x : Space), -18 / ‖x - pt (nu 0)‖ * f x ^ 2
 --> b : … ≤ (∫ (x : Space), gradSq f x) / 2 + ∫ (x : Space), -6 / ‖x - pt (nu 1)‖ * f x ^ 2
 --> ⊢ -18 * ∫ (x : Space), f x ^ 2 ≤ (∫ (x : Space), gradSq f x) / 2 + ∫ (x : Space), vv x * f x ^ 2
 simp only [vv,sub_mul]
 --> ⊢ -18 * ∫ (x : Space), f x ^ 2 ≤ (∫ (x : Space), gradSq f x) / 2 + ∫ (x : Space), -12 * (1 / ‖x - pt (nu 0)‖) * f x ^ 2 - 2 * (1 / ‖x - pt (nu 1)‖) * f x ^ 2
 rw [integral_sub (by fun_prop) (by fun_prop)]
 --> ⊢ -18 * ∫ (x : Space), f x ^ 2 ≤ (∫ (x : Space), gradSq f x) / 2 + ((∫ (a : Space), -12 * (1 / ‖a - pt (nu 0)‖) * f a ^ 2) - ∫ (a : Space), 2 * (1 / ‖a - pt (nu 1)‖) * f a ^ 2)
 simp only [bohrLevel,div_eq_mul_inv,mul_assoc,integral_const_mul] at a b ⊢
 --> a : -(18 * (↑2 + 1)⁻¹) ^ 2 * (2⁻¹ * ∫ (x : Space), f x ^ 2) - 0 ≤ (∫ (x : Space), gradSq f x) * 2⁻¹ + -18 * ∫ (a : Space), ‖a - pt (nu 0)‖⁻¹ * f a ^ 2
 --> b : -(6 * (↑0 + 1)⁻¹) ^ 2 * (2⁻¹ * ∫ (x : Space), f x ^ 2) - 0 ≤ (∫ (x : Space), gradSq f x) * 2⁻¹ + -6 * ∫ (a : Space), ‖a - pt (nu 1)‖⁻¹ * f a ^ 2
 --> ⊢ -18 * ∫ (x : Space), f x ^ 2 ≤ (∫ (x : Space), gradSq f x) * 2⁻¹ + (-12 * (1 * ∫ (a : Space), ‖a - pt (nu 0)‖⁻¹ * f a ^ 2) - 2 * (1 * ∫ (a : Space), ‖a - pt (nu 1)‖⁻¹ * f a ^ 2))
 norm_num at a b ⊢
 --> a : 18 * … ≤ 36 * (1 / 2 * ∫ (x : Space), f x ^ 2) + (∫ (x : Space), gradSq f x) * (1 / 2)
 --> b : 6 * … ≤ 36 * (1 / 2 * ∫ (x : Space), f x ^ 2) + (∫ (x : Space), gradSq f x) * (1 / 2)
 --> ⊢ -(18 * ∫ (x : Space), f x ^ 2) ≤ (∫ (x : Space), gradSq f x) * (1 / 2) + (-(12 * …) - 2 * …)
 linarith
lemma gram' (s:Finset ℕ)(c:ℕ→ℝ):∫ x,(∑ a∈s,c a*rr a x)^2 ≤ ∑ a∈s,∑ b∈s,c a*GG a b*c b := by
 let F (m x):=∑ a∈s,c a*ff m m a x
 have d (m):Decays₂ (F m) := by unfold F;/-> ⊢ Decays₂ fun x => ∑ a ∈ s, c a * ff m m a x -/ fun_prop
 have d0:=d 0
 --> d0 : Decays₂ (F 0)
 have d1:=d 1
 --> d1 : Decays₂ (F 1)
 refine (integral_mono (g:=fun x=>1001*(F 0 x*F 0 x)+1.001*(F 1 x*F 1 x)) (by fun_prop) (by fun_prop) fun x=>?_).trans_eq ?_
 --> x : Space
 --> ⊢ (∑ a ∈ s, c a * rr a x) ^ 2 ≤ (fun x => 1001 * (F 0 x * F 0 x) + 1.001 * (F 1 x * F 1 x)) x
 · simp only [rr,mul_add,sum_add_distrib]
   --> ⊢ (∑ x_1 ∈ s, c x_1 * ff 0 0 x_1 x + ∑ x_1 ∈ s, c x_1 * ff 1 1 x_1 x) ^ 2 ≤ …
   change (F 0 x+F 1 x)^2≤_
   --> ⊢ (F 0 x + F 1 x) ^ 2 ≤ 1001 * (F 0 x * F 0 x) + 1.001 * (F 1 x * F 1 x)
   nlinarith [sq_nonneg (1000*F 0 x-F 1 x)]
 --> ⊢ ∫ (x : Space), 1001 * (F 0 x * F 0 x) + 1.001 * (F 1 x * F 1 x) = ∑ a ∈ s, ∑ b ∈ s, c a * GG a b * c b
 rw [integral_add (by fun_prop) (by fun_prop),integral_const_mul,integral_const_mul]
 --> ⊢ (1001 * ∫ (a : Space), F 0 a * F 0 a) + 1.001 * ∫ (a : Space), F 1 a * F 1 a = …
 unfold F
 --> ⊢ (1001 * ∫ (a : Space), (∑ a_1 ∈ s, c a_1 * ff 0 0 a_1 a) * ∑ a_1 ∈ s, c a_1 * ff 0 0 a_1 a) + 1.001 * ∫ (a : Space), (∑ a_1 ∈ s, c a_1 * ff 1 1 a_1 a) * ∑ a_1 ∈ s, c a_1 * ff 1 1 a_1 a = …
 rw [integral_sum_mul_sum _ _ _ _ (by intros;fun_prop),integral_sum_mul_sum _ _ _ _ (by intros;/-> i✝ : ℕ;  a✝¹ : i✝ ∈ s;  j✝ : ℕ;  a✝ : j✝ ∈ s  ⊢ Integrable (fun x => ff 1 1 i✝ x * ff 1 1 j✝ x) volume -/ fun_prop)]
 --> ⊢ 1001 * ∑ i ∈ s, ∑ j ∈ s, (c i * ∫ (x : Space), ff 0 0 i x * ff 0 0 j x) * c j + 1.001 * ∑ i ∈ s, ∑ j ∈ s, (c i * ∫ (x : Space), ff 1 1 i x * ff 1 1 j x) * c j = …
 simp only [mul_sum,←sum_add_distrib]
 --> ⊢ ∑ x ∈ s, ∑ x_1 ∈ s, (1001 * ((c x * ∫ (x_2 : Space), ff 0 0 x x_2 * ff 0 0 x_1 x_2) * c x_1) + 1.001 * ((c x * ∫ (x_2 : Space), ff 1 1 x x_2 * ff 1 1 x_1 x_2) * c x_1)) = …
 refine sum_congr rfl fun a _=>sum_congr rfl fun b _=>?_
 --> a : ℕ;  x✝¹ : a ∈ s;  b : ℕ;  x✝ : b ∈ s
 --> ⊢ 1001 * ((c a * ∫ (x : Space), ff 0 0 a x * ff 0 0 b x) * c b) + 1.001 * ((c a * ∫ (x : Space), ff 1 1 a x * ff 1 1 b x) * c b) = c a * GG a b * c b
 rw [GG,mate 0 0 _ _ (by decide),mate 1 1 _ _ (by decide)];/-> ⊢ … = c a * ((1001 * ∫ (x : Space), ff 0 0 a x * ff 0 0 b x) + 1.001 * ∫ (x : Space), ff 1 1 a x * ff 1 1 b x) * c b -/ ring
lemma one' (h:B.Facts)(f)(hf:Test f):(-18-2.055)*∫ x,f x^2 ≤ form₁ vv f f+29/30*(∫ x,rr 4 x*f x)^2 := by
 have H:=isL2Form_form₁ vw
 --> H : IsL2Form Trial (form₁ vv)
 have q (a b):-18*(∫ x,orb a x*orb b x)-form₁ vv (orb a) (orb b)= -QQ a b := by
  rw [(snd' a).eq _ (orbt b),QQ,mate 0 2 _ _ (by decide),mate 1 2 _ _ (by decide)]
  --> ⊢ … - ∫ (x : Space), (rr a x - 18 * orb a x) * orb b x = -((∫ (x : Space), ff 0 0 a x * ff 2 0 b x) + ∫ (x : Space), ff 1 1 a x * ff 2 1 b x)
  simp only [ff2,rr,sub_mul,add_mul,mul_assoc]
  --> ⊢ … - ∫ (x : Space), ff 0 0 a x * orb b x + ff 1 1 a x * orb b x - 18 * (orb a x * orb b x) = -((∫ (x : Space), ff 0 0 a x * orb b x) + ∫ (x : Space), ff 1 1 a x * orb b x)
  rw [integral_sub (by fun_prop) (by fun_prop),integral_add (by fun_prop) (by fun_prop),integral_const_mul];/-> ⊢ … - (((∫ (a_1 : Space), ff 0 0 a a_1 * orb b a_1) + ∫ (a_1 : Space), ff 1 1 a a_1 * orb b a_1) - 18 * ∫ (a_1 : Space), orb a a_1 * orb b a_1) = … -/ ring
 have l:=H.lehmann_operator (fewBelow_trial vw few5) (fun a _=>snd' a) (by simp only [q];simpa using h.1) f hf.trial
 --> l : (-18 * ∫ (x : Space), f x ^ 2) - ∑ i ∈ range 5, (∫ (x : Space), (rr i x - 18 * orb i x - -18 * orb i x) * f x) ^ 2 ≤ form₁ vv f f
 simp only [neg_mul,sub_neg_eq_add,sub_add_cancel] at l
 --> l : -(18 * ∫ (x : Space), f x ^ 2) - ∑ x ∈ range 5, (∫ (x_1 : Space), rr x x_1 * f x_1) ^ 2 ≤ form₁ vv f f
 simp only [sum_range_succ,sum_range_zero] at l
 --> l : -(18 * ∫ (x : Space), f x ^ 2) - (0 + (∫ (x : Space), rr 0 x * f x) ^ 2 + (∫ (x : Space), rr 1 x * f x) ^ 2 + (∫ (x : Space), rr 2 x * f x) ^ 2 + (∫ (x : Space), rr 3 x * f x) ^ 2 + (∫ (x : Space), rr 4 x * f x) ^ 2) ≤ form₁ vv f f
 let c (a):=(if a=4 then 1/30 else 1:ℝ)*∫ x,rr a x*f x
 have g:=gram' (range 5) c
 --> g : ∫ (x : Space), (∑ a ∈ range 5, c a * rr a x) ^ 2 ≤ ∑ a ∈ range 5, ∑ b ∈ range 5, c a * GG a b * c b
 have p:=h.2.2.1 c
 have k:∑ a∈range 5,∑ b∈range 5,c a*GG a b*c b ≤ 2.055*∑ a∈range 5,(if a=4 then 30 else 1:ℝ)*c a^2 := by
  simp [sum_range_succ] at p ⊢
  linarith
 let F (x):=∑ a∈range 5,c a*rr a x
 have d:Decays₂ F := by unfold F;/-> ⊢ Decays₂ fun x => ∑ a ∈ range 5, c a * rr a x -/ fun_prop
 have e:∫ x,F x*f x=∑ a∈range 5,(if a=4 then 30 else 1:ℝ)*c a^2 := by
  simp only [F,sum_mul,mul_assoc]
  --> ⊢ ∫ (x : Space), ∑ x_1 ∈ range 5, c x_1 * (rr x_1 x * f x) = ∑ a ∈ range 5, (if a = 4 then 30 else 1) * c a ^ 2
  rw [integral_finsetSum _ (by intros;/-> i✝ : ℕ;  a✝ : i✝ ∈ range 5  ⊢ Integrable (fun x => c i✝ * (rr i✝ x * f x)) volume -/ fun_prop)]
  --> ⊢ ∑ i ∈ range 5, ∫ (a : Space), c i * (rr i a * f a) = ∑ a ∈ range 5, (if a = 4 then 30 else 1) * c a ^ 2
  simp only [integral_const_mul];norm_num [sum_range_succ,c];ring
 have m:∫ x,(2*2.055)*(F x*f x) ≤ ∫ x,F x^2+2.055^2*f x^2 := integral_mono (by fun_prop) (by fun_prop) fun x=>by
  --> x : Space  ⊢ 2 * 2.055 * (F x * f x) ≤ F x ^ 2 + 2.055 ^ 2 * f x ^ 2
  nlinarith only [sq_nonneg (F x-2.055*f x)]
 rw [integral_add (by fun_prop) (by fun_prop),integral_const_mul,integral_const_mul,e] at m
 --> m : 2 * 2.055 * ∑ a ∈ range 5, (if a = 4 then 30 else 1) * c a ^ 2 ≤ (∫ (a : Space), F a ^ 2) + 2.055 ^ 2 * ∫ (a : Space), f a ^ 2
 have z:=g.trans k
 --> z : ∫ (x : Space), (∑ a ∈ range 5, c a * rr a x) ^ 2 ≤ 2.055 * ∑ a ∈ range 5, (if a = 4 then 30 else 1) * c a ^ 2
 have y:∑ a∈range 5,(if a=4 then 30 else 1:ℝ)*c a^2≤2.055*∫ x,f x^2 := by linarith only [m,show (∫ x,F x^2)≤_ from z]
 norm_num [sum_range_succ,c] at y
 --> y : (∫ (x : Space), rr 0 x * f x) ^ 2 + (∫ (x : Space), rr 1 x * f x) ^ 2 + (∫ (x : Space), rr 2 x * f x) ^ 2 + (∫ (x : Space), rr 3 x * f x) ^ 2 + 30 * (1 / 30 * ∫ (x : Space), rr 4 x * f x) ^ 2 ≤ 411 / 200 * ∫ (x : Space), f x ^ 2
 linarith
lemma lower (h:B.Facts):4*(-18-2.055-0.001)-2*0.9668*(55.734+0.02)+240/13 ≤ quantity := by
 have n:∫ x,rr 4 x^2≤55.734 := le_trans (by simpa using gram' {4} 1) h.2.1
 have m:MemLp (rr 4) 2 := (rrd 4).memLp
 obtain ⟨g,g1,g2,g3⟩:=m.exist_eLpNorm_sub_le (by simp) (by simp) (ε:=0.0001) (by norm_num)
 --> g : Space → ℝ;  g1 : HasCompactSupport g;  g2 : ContDiff ℝ (↑⊤) g
 --> g3 : eLpNorm (rr 4 - g) 2 volume ≤ ENNReal.ofReal 1e-4
 have t:Test g := ⟨g2,g1⟩
 have d:MemLp (fun x=>rr 4 x-g x) 2 := Decays₂.memLp (by fun_prop)
 have e:∫ x,(rr 4 x-g x)^2 ≤ 0.0001^2 := by
  erw [d.eLpNorm_eq_integral_rpow_norm (by simp) (by simp),ENNReal.ofReal_le_ofReal_iff (by norm_num)] at g3
  --> g3 : (∫ (a : Space), ‖rr 4 a - g a‖ ^ ENNReal.toReal 2) ^ (ENNReal.toReal 2)⁻¹ ≤ 1e-4
  refine (Real.sqrt_le_iff.1 ?_).2
  --> ⊢ √(∫ (x : Space), (rr 4 x - g x) ^ 2) ≤ 1e-4
  simpa [Real.sqrt_eq_rpow] using g3
 have k:∫ x,g x^2 ≤ ∫ x,1.0001*rr 4 x^2+10001*(rr 4 x-g x)^2 := integral_mono (by fun_prop) (by fun_prop) fun x=>by
  --> x : Space  ⊢ g x ^ 2 ≤ 1.0001 * rr 4 x ^ 2 + 10001 * (rr 4 x - g x) ^ 2
  nlinarith only [sq_nonneg (rr 4 x+10000*(rr 4 x-g x))]
 rw [integral_add (by fun_prop) (by fun_prop),integral_const_mul,integral_const_mul] at k
 --> k : ∫ (x : Space), g x ^ 2 ≤ (1.0001 * ∫ (a : Space), rr 4 a ^ 2) + 10001 * ∫ (a : Space), (rr 4 a - g a) ^ 2
 have o (f)(hf:Test f):(-18-2.055-0.001)*∫ x,f x^2≤form₁ vv f f+∑ _a∈({0}:Finset ℕ),0.9668*(∫ x,g x*f x)^2 := by
  have a:=one' h f hf
  --> a : (-18 - 2.055) * ∫ (x : Space), f x ^ 2 ≤ form₁ vv f f + 29 / 30 * (∫ (x : Space), rr 4 x * f x) ^ 2
  have p:0≤∫ x,f x^2 := by positivity
  have c:=(cauchy_schwarz d (g:=f) (Decays₂.memLp (by fun_prop))).trans (mul_le_mul_of_nonneg_right e p)
  --> c : (∫ (x : Space), (rr 4 x - g x) * f x) ^ 2 ≤ 1e-4 ^ 2 * ∫ (x : Space), f x ^ 2
  simp only [sub_mul] at c
  --> c : (∫ (x : Space), rr 4 x * f x - g x * f x) ^ 2 ≤ 1e-4 ^ 2 * ∫ (x : Space), f x ^ 2
  rw [integral_sub (by fun_prop) (by fun_prop)] at c
  --> c : ((∫ (a : Space), rr 4 a * f a) - ∫ (a : Space), g a * f a) ^ 2 ≤ 1e-4 ^ 2 * ∫ (x : Space), f x ^ 2
  rw [sum_singleton]
  --> ⊢ (-18 - 2.055 - 1e-3) * ∫ (x : Space), f x ^ 2 ≤ form₁ vv f f + 0.9668 * (∫ (x : Space), g x * f x) ^ 2
  nlinarith only [a,p,c,sq_nonneg (∫ x,g x*f x),sq_nonneg (10000*(∫ x,rr 4 x*f x)-10001*∫ x,g x*f x)]
 refine (regular_molecule 4 2 nuclei).le_groundEnergy_iff_states.2 fun ψ ⟨a,b,p,u⟩=>?_
 --> ψ : (Fin 4 → Space) → ℝ;  x✝ : (molecule 4 2 nuclei).IsState ψ;  a : ContDiff ℝ (↑⊤) ψ
 --> b : HasCompactSupport ψ;  p : (molecule 4 2 nuclei).Allowed ψ;  u : ∫ (x : Fin 4 → Space), ψ x ^ 2 = 1
 --> ⊢ 4 * (-18 - 2.055 - 1e-3) - 2 * 0.9668 * (55.734 + 2e-2) + 240 / 13 ≤ (molecule 4 2 nuclei).energy ψ
 have T:Test ψ := ⟨a,b⟩
 have F (s):=filling_squares (up:=2) (f:=fun _:ℕ=>g) (w:=fun _=>0.9668) s (by norm_num) p T vw (by intros;fun_prop) (by intros;norm_num) o
 --> F : ∀ (s : ℕ), (↑(spinCount 4 2 s) * (-18 - 2.055 - 1e-3) - ∑ a ∈ {0}, 0.9668 * ∫ (y : Space), g y ^ 2) * ∫ (x : Config 4), ψ x ^ 2 ≤ ∑ i with spin 2 i = s, ((∫ (x : Config 4), gradSqOf i ψ x) / 2 + ∫ (x : Config 4), vv (x i) * ψ x ^ 2)
 have S:=add_spins (F 0) (F 1)
 --> S : ((↑(spinCount 4 2 0) * (-18 - 2.055 - 1e-3) - ∑ a ∈ {0}, 0.9668 * ∫ (y : Space), g y ^ 2) * ∫ (x : Config 4), ψ x ^ 2) + (↑(spinCount 4 2 1) * (-18 - 2.055 - 1e-3) - ∑ a ∈ {0}, 0.9668 * ∫ (y : Space), g y ^ 2) * ∫ (x : Config 4), ψ x ^ 2 ≤ ∑ i, ((∫ (x : Config 4), gradSqOf i ψ x) / 2 + ∫ (x : Config 4), vv (x i) * ψ x ^ 2)
 rw [energy_eq (regular_molecule 4 2 nuclei).weight T.trial]
 --> ⊢ … ≤ ∑ i, (∫ (x : Config 4), gradSqOf i ψ x) / (2 * (molecule 4 2 nuclei).mass i) + ∫ (x : Fin 4 → Space), (molecule 4 2 nuclei).potential x * ψ x ^ 2
 have W:=(regular_molecule 4 2 nuclei).weight
 --> W : Weight (molecule 4 2 nuclei).potential
 have V:∫ x,(∑ i,vv (x i)*ψ x^2)+240/13*ψ x^2 ≤ ∫ x,(molecule 4 2 nuclei).potential x*ψ x^2 := integral_mono (by unfold vv;fun_prop) (by fun_prop) fun x=>by
  --> x : Fin 4 → Space
  --> ⊢ ∑ i, vv (x i) * ψ x ^ 2 + 240 / 13 * ψ x ^ 2 ≤ (molecule 4 2 nuclei).potential x * ψ x ^ 2
  simp only [←sum_mul,←add_mul,molecule,nr,coulomb,←vveq]
  --> ⊢ (∑ i, -(List.map (fun n => n.1 / ‖x i - n.2‖) nuclei).sum + 240 / 13) * ψ x ^ 2 ≤ (∑ i, (∑ j < i, 1 / ‖x i - x j‖ - (List.map (fun n => n.1 / ‖x i - n.2‖) nuclei).sum) + 240 / 13) * ψ x ^ 2
  gcongr with i
  --> i : Fin 4;  a✝ : i ∈ univ  ⊢ … ≤ ∑ j < i, 1 / ‖x i - x j‖ - …
  have:0≤∑ j∈Iio i,1/‖x i-x j‖ := by positivity
  linarith
 rw [integral_add (by unfold vv;fun_prop) (by fun_prop),integral_finsetSum _ (by intros;unfold vv;fun_prop),integral_const_mul,u] at V
 --> V : (∑ i, ∫ (a : Fin 4 → Space), vv (a i) * ψ a ^ 2) + 240 / 13 * 1 ≤ …
 simp only [show ∀i,(molecule 4 2 nuclei).mass i=1 from fun _=>rfl,mul_one]
 --> ⊢ … ≤ ∑ x, (∫ (x_1 : Config 4), gradSqOf x ψ x_1) / 2 + …
 simp [u,spinCount,sum_add_distrib] at S
 --> S : (2 * (-18 - 2.055 - 1e-3) - 0.9668 * ∫ (y : Space), g y ^ 2) + (2 * (-18 - 2.055 - 1e-3) - 0.9668 * ∫ (y : Space), g y ^ 2) ≤ ∑ x, (∫ (x_1 : Config 4), gradSqOf x ψ x_1) / 2 + ∑ x, ∫ (x_1 : Config 4), vv (x_1 x) * ψ x_1 ^ 2
 linarith
end

-- Module U
def U.Facts : Prop :=
  (∀ «i» : ℕ, «i» < (26 : ℕ) → ((0 : ℝ) < (Numerics.«ua» «i»))) ∧
  (∀ «i» : ℕ, «i» < (2 : ℕ) → ((0 : ℝ) < (Numerics.«uW» «i» «i»))) ∧
  (((((240 : ℝ) / (13 : ℝ)) + (∑ «p» ∈ Finset.range (26 : ℕ), (∑ «q» ∈ Finset.range (26 : ℕ), (((Numerics.«uD» «p» «q») + (Numerics.«uD» «p» «q»)) * (Numerics.«uH» «p» «q»))))) + ((∑ «p» ∈ Finset.range (26 : ℕ), (∑ «q» ∈ Finset.range (26 : ℕ), (∑ «r» ∈ Finset.range (26 : ℕ), (∑ «s» ∈ Finset.range (26 : ℕ), ((((((Numerics.«uD» «p» «q») + (Numerics.«uD» «p» «q»)) * ((Numerics.«uD» «r» «s») + (Numerics.«uD» «r» «s»))) - ((Numerics.«uD» «p» «s») * (Numerics.«uD» «q» «r»))) - ((Numerics.«uD» «p» «s») * (Numerics.«uD» «q» «r»))) * (Numerics.«uG» «p» «q» «r» «s»)))))) / (2 : ℝ))) < (-(149.8773 : ℝ))) ∧
  True
section
open QM QM.ECG Numerics Finset MeasureTheory
lemma upper (h:U.Facts):quantity < -149.8773 := by
 obtain ⟨ha,hw,he⟩:=h
 --> ha : ∀ i < 26, 0 < ua i;  hw : ∀ i < 2, 0 < uW i i
 --> he : 240 / 13 + ∑ p ∈ range 26, ∑ q ∈ range 26, (uD p q + uD p q) * uH p q + (∑ p ∈ range 26, ∑ q ∈ range 26, ∑ r ∈ range 26, ∑ s ∈ range 26, ((uD p q + uD p q) * (uD r s + uD r s) - uD p s * uD q r - uD p s * uD q r) * uG p q r s) / 2 < -149.8773 ∧ True
 have ha:∀i<26,0<ua i := by simpa using ha
 let b (i):=gto (ua i) (pt (uz i)) 0
 have hb:∀i<26,Trial (b i) := fun i hi=>by
  --> i : ℕ;  hi : i < 26  ⊢ Trial (b i)
  have:=ha i hi
  --> this : 0 < ua i
  unfold b;/-> ⊢ Trial (gto (ua i) (pt (uz i)) 0) -/ fun_prop (disch:=assumption)
 have o:=orbitals_of_gramSchmidt (n:=2) (U:=uU) hb uS uc uW (fun i hi j hj=>by
  --> i : ℕ;  hi : i < 26;  j : ℕ;  hj : j < 26  ⊢ ∫ (y : Space), b i y * b j y = uS i j
  rw [gto_overlap (add_pos (ha i hi) (ha j hj)),uS,prod_range];/-> ⊢ ∏ k, qm_overlap (ua i) ((pt (uz i)).ofLp k) (0 k) (ua j) ((pt (uz j)).ofLp k) (0 k) = ∏ i_1, qm_overlap (ua i) (uz i ↑i_1) 0 (ua j) (uz j ↑i_1) 0 -/ rfl)
  (fun j _ i _=>by rw [uW];try simp only [sum_range]) (fun i p=>by rw [uU];try simp only [sum_range]) (by simpa using hw)
 --> o : Orbitals 2 (combine 26 b uU)
 obtain ⟨t,p,n⟩:=occupy_spec (N:=4) o o rfl
 --> t : Trial (occupy 4 2 (combine 26 b uU) (combine 26 b uU))
 --> p : Pauli 2 (occupy 4 2 (combine 26 b uU) (combine 26 b uU))
 --> n : ∫ (x : Config 4), occupy 4 2 (combine 26 b uU) (combine 26 b uU) x ^ 2 = 1
 apply (regular_molecule 4 2 nuclei).groundEnergy_lt ((smoothable_pauli 2).admits t p)
 --> ⊢ (molecule 4 2 nuclei).energy (occupy 4 2 (combine 26 b uU) (combine 26 b uU)) < -149.8773 * ∫ (x : Config 4), occupy 4 2 (combine 26 b uU) (combine 26 b uU) x ^ 2
 rw [n,mul_one,←form_self,(elements_molecule 4 2 nuclei).density (P:=uD) (Q:=uD) hb o o rfl (fun _ _=>rfl) (fun _ _=>rfl),nr]
 --> ⊢ 240 / 13 + ∑ p ∈ range 26, ∑ q ∈ range 26, (uD p q + uD p q) * form₁ (fun y => -(List.map (fun n => n.1 / ‖y - n.2‖) nuclei).sum) (b p) (b q) + (∑ p ∈ range 26, ∑ q ∈ range 26, ∑ r ∈ range 26, ∑ s ∈ range 26, ((uD p q + uD p q) * (uD r s + uD r s) - uD p s * uD q r - uD p s * uD q r) * ∫ (y : Space) (z : Space), (b p * b q) y * (b r * b s) z / ‖y - z‖) / 2 < -149.8773
 refine lt_of_eq_of_lt ?_ he.1
 --> ⊢ … = 240 / 13 + ∑ p ∈ range 26, ∑ q ∈ range 26, (uD p q + uD p q) * uH p q + (∑ p ∈ range 26, ∑ q ∈ range 26, ∑ r ∈ range 26, ∑ s ∈ range 26, ((uD p q + uD p q) * (uD r s + uD r s) - uD p s * uD q r - uD p s * uD q r) * uG p q r s) / 2
 have ps {i j} (hi:i∈range 26) (hj:j∈range 26):=add_pos (ha i (mem_range.1 hi)) (ha j (mem_range.1 hj))
 --> ps : ∀ {i j : ℕ}, i ∈ range 26 → j ∈ range 26 → 0 < ua i + ua j
 refine congrArg₂ (fun x y:ℝ=>240/13+x+y/2) ?_ ?_
 --> ⊢ ∑ p ∈ range 26, ∑ q ∈ range 26, (uD p q + uD p q) * form₁ (fun y => -(List.map (fun n => n.1 / ‖y - n.2‖) nuclei).sum) (b p) (b q) = ∑ p ∈ range 26, ∑ q ∈ range 26, (uD p q + uD p q) * uH p q
 · refine sum_congr rfl fun i hi=>sum_congr rfl fun j hj=>congrArg _ ?_
   --> i : ℕ;  hi : i ∈ range 26;  j : ℕ;  hj : j ∈ range 26
   --> ⊢ form₁ (fun y => -(List.map (fun n => n.1 / ‖y - n.2‖) nuclei).sum) (b i) (b j) = uH i j
   have a:=hb i (mem_range.1 hi)
   --> a : Trial (b i)
   have c:=hb j (mem_range.1 hj)
   --> c : Trial (b j)
   simp only [vveq]
   --> ⊢ form₁ (fun y => vv y) (b i) (b j) = uH i j
   rw [form₁_eq vw a c]
   --> ⊢ ∑ k, (∫ (x : Space), pd (unit k) (b i) x * pd (unit k) (b j) x) / 2 + ∫ (x : Space), vv x * (b i x * b j x) = uH i j
   simp only [vv,sub_mul,mul_assoc]
   --> ⊢ … + ∫ (x : Space), -12 * (1 / ‖x - pt (nu 0)‖ * (b i x * b j x)) - 2 * (1 / ‖x - pt (nu 1)‖ * (b i x * b j x)) = uH i j
   rw [integral_sub (by fun_prop) (by fun_prop)]
   --> ⊢ … + ((∫ (a : Space), -12 * (1 / ‖a - pt (nu 0)‖ * (b i a * b j a))) - ∫ (a : Space), 2 * (1 / ‖a - pt (nu 1)‖ * (b i a * b j a))) = uH i j
   simp only [integral_const_mul,b,gto_coulomb (ps hi hj),gto_slopes (ps hi hj)]
   simp [uH,uV,uK,uP,hermiteSum,hermiteCoulomb_zero,productCentre,pt,sum_range_succ,prod_range_succ,Fin.sum_univ_three,Fin.prod_univ_three]
   ring
 --> ⊢ ∑ p ∈ range 26, … = ∑ p ∈ range 26, …
 · refine sum_congr rfl fun i hi=>sum_congr rfl fun j hj=>sum_congr rfl fun k hk=>sum_congr rfl fun l hl=>congrArg _ ?_
   --> i : ℕ;  hi : i ∈ range 26;  j : ℕ;  hj : j ∈ range 26;  k : ℕ;  hk : k ∈ range 26;  l : ℕ
   --> hl : l ∈ range 26  ⊢ ∫ (y : Space) (z : Space), (b i * b j) y * (b k * b l) z / ‖y - z‖ = uG i j k l
   refine (gto_repulsion (ps hi hj) (ps hk hl)).trans ?_
   simp [uG,uK,uP,hermiteSum,hermiteCoulomb_zero,productCentre,pt,sum_range_succ]
end

-- Module Main
theorem Facts.B (h : _root_.Facts) : B.Facts :=
  ⟨h.1, h.2.1, h.2.2.1, trivial⟩
theorem Facts.U (h : _root_.Facts) : U.Facts :=
  ⟨h.2.2.2.1, h.2.2.2.2.1, h.2.2.2.2.2.1, trivial⟩
section
theorem main : Facts → Claim (-169.569) ∧ ¬Claim (-149.8773) :=
 fun h=>⟨le_trans (by norm_num) (lower h.B),not_le.2 (upper h.U)⟩
end
```
